# Confined AlS: bounds proved in Lean

## Problem

I want rigorous lower and upper bounds on the ground-state energy of AlS with its nuclei 3.881 bohr apart under confinement, in hartree. A hard wall, on which the wave function vanishes, keeps the electrons inside an ellipsoid about the origin, with semi-axes of 2.6, 2.1 and 5.8 bohr along x, y and z. Otherwise the Hamiltonian is the nonrelativistic Coulomb one, with fixed point nuclei, and the energy includes their repulsion. The Lean file below gives their positions in bohr.

## Result

The exact value is between -2443.48 and 605.801.

## The claim in Lean 4

```lean
import Mathlib

open MeasureTheory

abbrev Space := EuclideanSpace ℝ (Fin 3)

/-- `N` quantum particles: their masses, their potential energy, and a condition on their wave function. -/
structure Particles (N : ℕ) where
  mass : Fin N → ℝ
  potential : (Fin N → Space) → ℝ
  Allowed : ((Fin N → Space) → ℝ) → Prop

def Particles.IsState {N : ℕ} (S : Particles N) (ψ : (Fin N → Space) → ℝ) : Prop :=
  ContDiff ℝ (⊤ : ℕ∞) ψ ∧ HasCompactSupport ψ ∧ S.Allowed ψ ∧ ∫ x, ψ x ^ 2 = 1

noncomputable def kinetic {N : ℕ} (mass : Fin N → ℝ) (ψ : (Fin N → Space) → ℝ)
    (x : Fin N → Space) : ℝ :=
  ∑ i, ∑ k, fderiv ℝ ψ x (Pi.single i (EuclideanSpace.single k 1)) ^ 2 / (2 * mass i)

noncomputable def Particles.energy {N : ℕ} (S : Particles N) (ψ : (Fin N → Space) → ℝ) : ℝ :=
  ∫ x, (kinetic S.mass ψ x + S.potential x * ψ x ^ 2)

noncomputable def Particles.groundEnergy {N : ℕ} (S : Particles N) : ℝ :=
  sInf (S.energy '' {ψ | S.IsState ψ})

/-- The Pauli principle for electrons, of which the first `up` have spin up and the rest spin down. -/
def Pauli {N : ℕ} (up : ℕ) (ψ : (Fin N → Space) → ℝ) : Prop :=
  ∀ i j : Fin N, i ≠ j → (i.val < up ↔ j.val < up) → ∀ x, ψ (x ∘ Equiv.swap i j) = -ψ x

/-- The Coulomb energy of electrons at `x`, among nuclei given as (charge, position). -/
noncomputable def coulomb {N : ℕ} (nuclei : List (ℝ × Space)) (x : Fin N → Space) : ℝ :=
  ∑ i, ((∑ j ∈ Finset.Iio i, 1 / ‖x i - x j‖) - (nuclei.map fun n => n.1 / ‖x i - n.2‖).sum)

/-- The Coulomb repulsion of the nuclei, with each pair counted once. -/
noncomputable def nuclearRepulsion : List (ℝ × Space) → ℝ
  | [] => 0
  | n :: rest => (rest.map fun m => n.1 * m.1 / ‖n.2 - m.2‖).sum + nuclearRepulsion rest

/-- `N` electrons, `up` of them with spin up, among fixed nuclei. -/
noncomputable def molecule (N up : ℕ) (nuclei : List (ℝ × Space)) : Particles N where
  mass _ := 1
  potential x := coulomb nuclei x + nuclearRepulsion nuclei
  Allowed := Pauli up

/-- The same particles, with a further condition on their wave function. -/
def Particles.restrict {N : ℕ} (S : Particles N) (P : ((Fin N → Space) → ℝ) → Prop) : Particles N :=
  { S with Allowed := fun ψ => S.Allowed ψ ∧ P ψ }

/-- The same particles, with `V` added to their potential energy. -/
def Particles.perturb {N : ℕ} (S : Particles N) (V : (Fin N → Space) → ℝ) : Particles N :=
  { S with potential := fun x => S.potential x + V x }

/-- The energy levels, by the min-max principle. They are counted from 0, with multiplicity. -/
noncomputable def Particles.level {N : ℕ} (S : Particles N) (k : ℕ) : ℝ :=
  sInf {E | ∃ ψ : Fin (k + 1) → (Fin N → Space) → ℝ, ∀ c : Fin (k + 1) → ℝ, ∑ a, c a ^ 2 = 1 →
    S.IsState (∑ a, c a • ψ a) ∧ S.energy (∑ a, c a • ψ a) ≤ E}

noncomputable def mean {N : ℕ} (f ψ : (Fin N → Space) → ℝ) : ℝ :=
  ∫ x, f x * ψ x ^ 2

/-- The value of `A` in the ground state, or its least value if there are several: the lower limit of
`A ψ` as the energy of `ψ` tends to the lowest. -/
noncomputable def Particles.groundValue {N : ℕ} (S : Particles N) (A : ((Fin N → Space) → ℝ) → ℝ) : ℝ :=
  sSup {a | ∃ ε > 0, ∀ ψ, S.IsState ψ → S.energy ψ ≤ S.groundEnergy + ε → a ≤ A ψ}

/-- The same particles, kept inside `region` by a hard wall. -/
def Particles.confine {N : ℕ} (S : Particles N) (region : Set Space) : Particles N :=
  S.restrict fun ψ => ∀ x, ψ x ≠ 0 → ∀ i, x i ∈ region

noncomputable def nuclei : List (ℝ × Space) :=
  [(16, !₂[0, 0, 1.74]), (13, !₂[0, 0, -2.141])]

def region : Set Space :=
  {r | (r 0 / 2.6) ^ 2 + (r 1 / 2.1) ^ 2 + (r 2 / 5.8) ^ 2 < 1}

noncomputable def quantity : ℝ :=
  ((molecule 29 15 nuclei).confine region).groundEnergy

def Claim (bound : ℝ) : Prop :=
  bound ≤ quantity
```

## Numerical facts

These assertions were checked in ball arithmetic. The proof assumes them, as the proposition `Facts` about exact real numbers, with their definitions in the namespace `Numerics`. A body of `...` stands for an array in the certificate.

```python
def cc(i: Nat, k: Nat) -> Real: ...
def ww(i: Nat, k: Nat) -> Real: ...
def far(i: Nat, k: Nat, z: Real) -> Real:
    return (abs(cc(i,k)-z)+ww(i,k))**2
def gap(i: Nat, j: Nat) -> Real:
    return sum(max(0,abs(cc(i,k)-cc(j,k))-ww(i,k)-ww(j,k))**2 for k in range(3))
def att(i: Nat, z: Real) -> Real:
    return sqrt(far(i,0,0)+far(i,1,0)+far(i,2,z))
assert all(0<ww(i,k) for i in range(29) for k in range(3))
assert all(far(i,0,0)/6.76+far(i,1,0)/4.41+far(i,2,0)/33.64<1 for i in range(29))
assert all(i==j or 0<gap(i,j) for i in range(29) for j in range(29))
assert show(sum(1.55/ww(i,k)**2 for i in range(29) for k in range(3))+sum(sum(0 if i==j else 1/sqrt(gap(i,j)) for j in range(29))/2-(16/att(i,1.74)+13/att(i,-2.141)) for i in range(29))+208/3.881)<=605.80
```

The certificate's arrays, by value or by size: cc: 29 × 3; ww: 29 × 3.

The calls to `show` printed:

```text
[605.1388724414069258848943 +/- 4.19e-23]
```

## Proof

Comments that start with `-->` or `/->` are Lean's own output: what is new in the first goal and its hypotheses before the next tactic, apart from very long entries. In them, … is a subterm that hasn't changed since that goal or hypothesis was last shown.

```lean
noncomputable section
open Finset Filter Topology
def u (R s:ℝ):ℝ:=max 0 (1-s/R)
def W (R l s:ℝ):ℝ:=27/8/R*(l*u R s-u R s^2/2)
def pA (s:ℝ):ℝ:=1+1267/1000*s+181/125*s^2+14169/500*s^3+9*s^7
def fA (s:ℝ):ℝ:=16/pA s
def dA (s:ℝ):ℝ:= -(16*(63*s^6 + 42507*s^2/500 + 362*s/125 + 1267/1000)/pA s^2)
abbrev RA:ℝ:=179/500
abbrev lA:ℝ:=11299/1000
def TA (s:ℝ):ℝ:=fA s/s+dA s/2-fA s^2/2-16/s+W RA lA s
lemma okA (s:ℝ) (h:0 < s):ContDiffAt ℝ 1 fA s ∧ HasDerivAt fA (dA s) s ∧ 0 ≤ fA s ∧ dA s ≤ 0:=by
 have hp:0 < pA s:=by unfold pA;/-> ⊢ 0 < 1 + 1267 / 1000 * s + 181 / 125 * s ^ 2 + 14169 / 500 * s ^ 3 + 9 * s ^ 7 -/ positivity
 refine ⟨contDiffAt_const.div (by unfold pA;fun_prop) hp.ne',?_,by unfold fA;positivity,neg_nonpos.2 (by positivity)⟩
 --> ⊢ HasDerivAt fA (dA s) s
 have k:HasDerivAt pA _ s:=(((((hasDerivAt_id' s).const_mul _).const_add 1).fun_add ((hasDerivAt_pow 2 s).const_mul _)).fun_add ((hasDerivAt_pow 3 s).const_mul _)).fun_add ((hasDerivAt_pow 7 s).const_mul _)
 --> k : HasDerivAt pA (1267 / 1000 * 1 + 181 / 125 * (↑2 * s ^ (2 - 1)) + 14169 / 500 * (↑3 * s ^ (3 - 1)) + 9 * (↑7 * s ^ (7 - 1))) s
 exact ((hasDerivAt_const s (16:ℝ)).fun_div k hp.ne').congr_deriv (by unfold dA;push_cast;/-> ⊢ (0 * pA s - 16 * (1267 / 1000 * 1 + 181 / 125 * (2 * s ^ 1) + 14169 / 500 * (3 * s ^ 2) + 9 * (7 * s ^ 6))) / pA s ^ 2 = -(16 * (63 * s ^ 6 + 42507 * s ^ 2 / 500 + 362 * s / 125 + 1267 / 1000) / pA s ^ 2) -/ ring)
lemma smA (s t:ℝ) (h:t ≤ s) (ht:0 ≤ t):fA s ≤ fA t:=by
 unfold fA pA;/-> ⊢ 16 / (1 + 1267 / 1000 * s + 181 / 125 * s ^ 2 + 14169 / 500 * s ^ 3 + 9 * s ^ 7) ≤ 16 / (1 + 1267 / 1000 * t + 181 / 125 * t ^ 2 + 14169 / 500 * t ^ 3 + 9 * t ^ 7) -/ gcongr
lemma tA0 (s:ℝ) (h:0 < s) (g:s ≤ 179/500):0 ≤ TA s+5661/100:=by
 have a:0 ≤ -17085937500*s^16/5735339 - 2815489125*s^15/128164 + 918750681*s^14/71600 - 1296*s^13 - 107595843750*s^12/5735339 - 6391349318907*s^11/45882712 + 41809494250928961*s^10/573533900000 - 3119901548096547*s^9/286766950000 - 35812221847133877*s^8/1147067800000 - 10017266418499779*s^7/45882712000 + 58266218477660177601*s^6/573533900000000 - 3170360717746727427*s^5/143383475000000 - 3519754327456625541*s^4/573533900000000 + … (the rest is mostly numbers)
lemma tA1 (s:ℝ) (h:0 < s) (g:179/500 ≤ s):0 ≤ TA s+5661/100:=by
 have a:0 ≤ 458541*s^14/100 - 1296*s^13 + 721896381*s^10/25000 - 41786631*s^9/6250 + 43701183*s^8/50000 + 163521*s^7/250 + 1120305535821*s^6/25000000 - 25633973871*s^5/3125000 + 71767589439*s^4/25000000 + 13960377797*s^3/6250000 - 93740974171*s^2/100000000 + 17857279*s/250000 - 50899/500:=le_of_le_of_eq ((show ∀y z:ℝ,0 ≤ y → 0 ≤ z → 0 ≤ 2787842913488028535407882519163619811621/6103515625000000000000000000000000000000*y^0+10497644928573420922867443344009911409393/6103515625000000000000000000000000000*y^1+274627614554401703177636405485701438671/24414062500000000000000000000000000*y^2+476738741127375269284498784402828149/12207031250000000000000000000000*y^3+8229874778519680245075151625163741/97656250000000000000000000000*y^4+11860339974649564881403222882479/97656250000000000000000000*y^5+49009752605859154981586951103/390625000000000000000000*y^6+13523085034938743546762451/97656250000000000000*y^7+257891708379464210943783/1562500000000000000*y^8+211643355200752423359/1562500000000000*y^9+545402920988612421/6250000000000*y^10+198832807716309/3125000000*y^11+1186192608471/25000000*y^12+542151873/25000*y^13+458541/100*y^14 from fun y z _ _=>by positivity) (s-179/500) (1) (by linarith) (by linarith)) (by ring)
 have b:u RA s=0:=max_eq_left (by unfold RA;/-> ⊢ 1 - s / (179 / 500) ≤ 0 -/ linarith)
 refine (div_nonneg a (sq_nonneg (pA s))).trans_eq ?_
 --> ⊢ (458541 * s ^ 14 / 100 - 1296 * s ^ 13 + 721896381 * s ^ 10 / 25000 - 41786631 * s ^ 9 / 6250 + 43701183 * s ^ 8 / 50000 + 163521 * s ^ 7 / 250 + 1120305535821 * s ^ 6 / 25000000 - 25633973871 * s ^ 5 / 3125000 + 71767589439 * s ^ 4 / 25000000 + 13960377797 * s ^ 3 / 6250000 - 93740974171 * s ^ 2 / 100000000 + 17857279 * s / 250000 - 50899 / 500) / pA s ^ 2 = TA s + 5661 / 100
 rw [TA,W,b];unfold fA dA pA RA lA;field_simp;ring
lemma tA2 (s:ℝ) (h:0 < s) (g:9/10 ≤ s):0 ≤ TA s+25:=by
 have a:0 ≤ 2025*s^14 - 1296*s^13 + 127521*s^10/10 - 938718*s^9/125 + 76563*s^8/500 + 10638*s^7/125 + 194280561*s^6/10000 - 337406397*s^5/31250 + 133640083*s^4/250000 + 20384229*s^3/62500 - 1079695487*s^2/1000000 - 270957*s/31250 - 16676/125:=le_of_le_of_eq ((show ∀y z:ℝ,0 ≤ y → 0 ≤ z → 0 ≤ 105989352189566317/20000000000000*y^0+57472347254418867/1000000000000*y^1+51251862993976751/200000000000*y^2+3519078325932687/5000000000*y^3+563765273073673/400000000*y^4+223117355714613/100000000*y^5+57491384198967/20000000*y^6+759983552001/250000*y^7+530192369439/200000*y^8+3786333273/2000*y^9+2144949957/2000*y^10+22773231/50*y^11+2681991/20*y^12+24219*y^13+2025*y^14 from fun y z _ _=>by positivity) (s-9/10) (1) (by linarith) (by linarith)) (by ring)
 have b:u RA s=0:=max_eq_left (by unfold RA;linarith)
 refine (div_nonneg a (sq_nonneg (pA s))).trans_eq ?_
 --> ⊢ (2025 * s ^ 14 - 1296 * s ^ 13 + 127521 * s ^ 10 / 10 - 938718 * s ^ 9 / 125 + 76563 * s ^ 8 / 500 + 10638 * s ^ 7 / 125 + 194280561 * s ^ 6 / 10000 - 337406397 * s ^ 5 / 31250 + 133640083 * s ^ 4 / 250000 + 20384229 * s ^ 3 / 62500 - 1079695487 * s ^ 2 / 1000000 - 270957 * s / 31250 - 16676 / 125) / pA s ^ 2 = TA s + 25
 rw [TA,W,b];unfold fA dA pA RA lA;field_simp;ring
lemma tA3 (s:ℝ) (h:0 < s) (g:149/50 ≤ s):0 ≤ TA s+269/50 := …  -- left out, as it's much like another proof
lemma tA (s:ℝ) (h:0 < s):0 ≤ TA s+5661/100:=(le_total _ _).elim (tA0 s h) (tA1 s h)
def pB (s:ℝ):ℝ:=1+117/200*s+127/200*s^2+1793/1000*s^3+9*s^7
def fB (s:ℝ):ℝ:=13/pB s
def dB (s:ℝ):ℝ:= -(13*(63*s^6 + 5379*s^2/1000 + 127*s/100 + 117/200)/pB s^2)
abbrev RB:ℝ:=51/125
abbrev lB:ℝ:=673/125
def TB (s:ℝ):ℝ:=fB s/s+dB s/2-fB s^2/2-13/s+W RB lB s
lemma okB (s:ℝ) (h:0 < s):ContDiffAt ℝ 1 fB s ∧ HasDerivAt fB (dB s) s ∧ 0 ≤ fB s ∧ dB s ≤ 0:=by
 have hp:0 < pB s:=by unfold pB;/-> ⊢ 0 < 1 + 117 / 200 * s + 127 / 200 * s ^ 2 + 1793 / 1000 * s ^ 3 + 9 * s ^ 7 -/ positivity
 refine ⟨contDiffAt_const.div (by unfold pB;fun_prop) hp.ne',?_,by unfold fB;positivity,neg_nonpos.2 (by positivity)⟩
 --> ⊢ HasDerivAt fB (dB s) s
 have k:HasDerivAt pB _ s:=(((((hasDerivAt_id' s).const_mul _).const_add 1).fun_add ((hasDerivAt_pow 2 s).const_mul _)).fun_add ((hasDerivAt_pow 3 s).const_mul _)).fun_add ((hasDerivAt_pow 7 s).const_mul _)
 --> k : HasDerivAt pB (117 / 200 * 1 + 127 / 200 * (↑2 * s ^ (2 - 1)) + 1793 / 1000 * (↑3 * s ^ (3 - 1)) + 9 * (↑7 * s ^ (7 - 1))) s
 exact ((hasDerivAt_const s (13:ℝ)).fun_div k hp.ne').congr_deriv (by unfold dB;push_cast;/-> ⊢ (0 * pB s - 13 * (117 / 200 * 1 + 127 / 200 * (2 * s ^ 1) + 1793 / 1000 * (3 * s ^ 2) + 9 * (7 * s ^ 6))) / pB s ^ 2 = -(13 * (63 * s ^ 6 + 5379 * s ^ 2 / 1000 + 127 * s / 100 + 117 / 200) / pB s ^ 2) -/ ring)
lemma smB (s t:ℝ) (h:t ≤ s) (ht:0 ≤ t):fB s ≤ fB t:=by
 unfold fB pB;/-> ⊢ 13 / (1 + 117 / 200 * s + 127 / 200 * s ^ 2 + 1793 / 1000 * s ^ 3 + 9 * s ^ 7) ≤ 13 / (1 + 117 / 200 * t + 127 / 200 * t ^ 2 + 1793 / 1000 * t ^ 3 + 9 * t ^ 7) -/ gcongr
lemma tB0 (s:ℝ) (h:0 < s) (g:s ≤ 51/125):0 ≤ TB s+278/5:=by
 have a:0 ≤ -158203125*s^16/78608 - 4161375*s^15/578 + 10575441*s^14/1360 - 1053*s^13 - 252140625*s^12/314432 - 991290627*s^11/314432 + 44726728131*s^10/24565000 - 27727321401*s^9/39304000 - 514092007993*s^8/628864000 + 392661539393*s^7/314432000 - 94803735294177*s^6/196520000000 - 1503867176601*s^5/9826000000 - 8424181684931*s^4/39304000000 + 1656250997127*s^3/7860800000 - 660257384279*s^2/15721600000 + 7160993*s/2890000 + 317/3400:=le_of_le_of_eq ((show ∀y z:ℝ,0 ≤ y → 0 ≤ z → 0 ≤ 45048409447190351784229278564453125/284879846027104579196560908936*y^0*z^16+2418481881250045262277126312255859375/569759692054209158393121817872*y^1*z^15+399146203356431215070188045501708984375/12154873430489795379053265447936*y^2*z^14+289126495334797655232250690460205078125/2279038768216836633572487271488*y^3*z^13+10735795698216437424533069133758544921875/36464620291469386137159796343808*y^4*z^12+736187105692751159869134426116943359375/1519359178811224422381658180992*y^5*z^11+28697220386222844970503318309783935546875/36464620291469386137159796343808*y^6*z^10+29083895842879369254046738147735595703125/18232310145734693068579898171904*y^7*z^9+6265540561370303005692835330963134765625/2025812238414965896508877574656*y^8*z^8+5165262395741983026424275142669677734375/1139519384108418316786243635744*y^9*z^7+172707675535900854904756498816448974609375/36464620291469386137159796343808*y^10*z^6+10605247710072428726347261374578857421875/3038718357622448844763316361984*y^11*z^5+65075085640435892634114921541473388671875/36464620291469386137159796343808*y^12*z^4+2771039272020701558189131955495306640625/4558077536433673267144974542976*y^13*z^3+1529288438516238509555760299645654321875/12154873430489795379053265447936*y^14*z^2+227659611002717411809839776244977215625/18232310145734693068579898171904*y^15*z^1+20002559959767649682584577162271875/134061104012755096092499251264*y^16*z^0 from fun y z _ _=>by positivity) (s-0) (51/125-s) (by linarith) (by linarith)) (by ring)
 have b:u RB s=1-s/RB:=max_eq_right (by unfold RB;/-> ⊢ 0 ≤ 1 - s / (51 / 125) -/ linarith)
 refine (div_nonneg a (sq_nonneg (pB s))).trans_eq ?_
 rw [TB,W,b];unfold fB dB pB RB lB;field_simp;ring
lemma tB1 (s:ℝ) (h:0 < s) (g:51/125 ≤ s):0 ≤ TB s+278/5 := …  -- left out, as it's much like another proof
lemma tB2 (s:ℝ) (h:0 < s) (g:9/10 ≤ s):0 ≤ TB s+25 := …  -- left out, as it's much like another proof
lemma tB3 (s:ℝ) (h:0 < s) (g:149/50 ≤ s):0 ≤ TB s+437/100 := …  -- left out, as it's much like another proof
lemma tB (s:ℝ) (h:0 < s):0 ≤ TB s+278/5:=(le_total _ _).elim (tB0 s h) (tB1 s h)
abbrev I:=Fin 29
abbrev X:=I → Space
def ee (i:I) (k:Fin 3):X:=Pi.single i (EuclideanSpace.single k 1)
def SS:=(molecule 29 15 nuclei).confine region
def nA:Space:=!₂[0,0,1.74]
def nB:Space:=!₂[0,0,-2.141]
def rep (x:X):ℝ:=∑i,(∑j,1/‖x i-x j‖)/2
lemma pot (x:X):SS.potential x=rep x-∑i,(16/‖x i-nA‖+13/‖x i-nB‖)+208/3.881:=by
 have a:nuclearRepulsion nuclei=208/3.881:=by
  have:‖nA-nB‖=3.881:=by
   rw [EuclideanSpace.norm_eq,Real.sqrt_eq_iff_mul_self_eq_of_pos (by norm_num)]
   --> ⊢ 3.881 * 3.881 = ∑ i, ‖(nA - nB).ofLp i‖ ^ 2
   simp [nA,nB,Fin.sum_univ_three];/-> ⊢ 3.881 * 3.881 = (1.74 + 2.141) ^ 2 -/ norm_num
  change nuclearRepulsion [(16,nA),(13,nB)]=_
  --> ⊢ nuclearRepulsion [(16, nA), (13, nB)] = 208 / 3.881
  norm_num [nuclearRepulsion,this]
 have b (i j:I):1/‖x i-x j‖=(if j < i then 1/‖x i-x j‖ else 0)+(if i < j then 1/‖x j-x i‖ else 0):=by
  rcases lt_trichotomy i j with h|h|h
  --> h : i < j
  · simp [h,h.not_gt,norm_sub_rev]
  --> h : i = j
  · simp [h]
  --> h : j < i
  · simp [h,h.not_gt]
 have c:=congrArg (fun f:I → I → ℝ=>∑i,∑j,f i j) (funext₂ b)
 --> c : ∑ i, ∑ j, 1 / ‖x i - x j‖ = ∑ i, ∑ j, ((if j < i then 1 / ‖x i - x j‖ else 0) + if i < j then 1 / ‖x j - x i‖ else 0)
 simp only [sum_add_distrib] at c
 --> c : ∑ i, ∑ j, 1 / ‖x i - x j‖ = (∑ x_1, ∑ x_2, if x_2 < x_1 then 1 / ‖x x_1 - x x_2‖ else 0) + ∑ x_1, ∑ x_2, if x_1 < x_2 then 1 / ‖x x_2 - x x_1‖ else 0
 rw [sum_comm (f:=fun i j:I=>if i < j then 1/‖x j-x i‖ else 0)] at c
 --> c : ∑ i, ∑ j, 1 / ‖x i - x j‖ = … + ∑ y, ∑ x_1, if x_1 < y then 1 / ‖x y - x x_1‖ else 0
 simp only [←sum_filter,filter_gt_eq_Iio] at c
 --> c : ∑ i, ∑ j, 1 / ‖x i - x j‖ = ∑ x_1, ∑ x_2 < x_1, 1 / ‖x x_1 - x x_2‖ + ∑ x_1, ∑ x_2 < x_1, 1 / ‖x x_1 - x x_2‖
 change coulomb [(16,nA),(13,nB)] x+nuclearRepulsion nuclei=_
 --> ⊢ coulomb [(16, nA), (13, nB)] x + nuclearRepulsion nuclei = …
 rw [a,rep,←sum_div,c];/-> ⊢ coulomb [(16, nA), (13, nB)] x + 208 / 3.881 = (∑ x_1, ∑ x_2 < x_1, 1 / ‖x x_1 - x x_2‖ + ∑ x_1, ∑ x_2 < x_1, 1 / ‖x x_1 - x x_2‖) / 2 - … + 208 / 3.881 -/ simp [coulomb]
lemma kin (ψ:X → ℝ) (x):kinetic SS.mass ψ x=∑i,∑k,fderiv ℝ ψ x (ee i k)^2/2:=by
 simp [kinetic,SS,molecule,Particles.confine,Particles.restrict,ee]
lemma ns (r:Space):‖r‖^2=∑k,r k^2:=by simp [EuclideanSpace.norm_sq_eq]
lemma line {f:X → ℝ} (h:ContDiff ℝ 1 f) {x v d} (g:HasDerivAt (fun t:ℝ=>f (x+t•v)) d 0):fderiv ℝ f x v=d:=
 HasDerivAt.unique ((h.differentiable one_ne_zero x).hasFDerivAt.hasLineDerivAt v) g
lemma cd {f:X → ℝ} (h:ContDiff ℝ 1 f) (v):Continuous fun x=>fderiv ℝ f x v:=(h.continuous_fderiv one_ne_zero).clm_apply continuous_const
lemma im {f g:X → ℝ} (a:Continuous f) (b:Continuous g) (c:HasCompactSupport g):Integrable fun x=>f x*g x:=(a.mul b).integrable_of_hasCompactSupport c.mul_left
lemma iq {g:X → ℝ} (b:Continuous g) (c:HasCompactSupport g):Integrable fun x=>g x^2:=by simpa only [sq] using im b b c
instance:(volume:Measure X).IsAddHaarMeasure:=Measure.pi.isAddHaarMeasure _
def Pos (f:X → ℝ):Prop:=Integrable f ∧ 0 ≤ ∫x,f x
lemma psum {J} [Fintype J] {f:J → X → ℝ} (h:∀i,Pos (f i)):Pos fun x=>∑i,f i x := …  -- left out, as it's much like another proof
lemma ibp {F ψ:X → ℝ} (a:ContDiff ℝ 1 F) (b:ContDiff ℝ 1 ψ) (c:HasCompactSupport ψ) (v):Pos fun x=>fderiv ℝ ψ x v^2-(fderiv ℝ F x v-F x^2)*(ψ x*ψ x):=by
 have q:=b.mul b
 --> q : ContDiff ℝ 1 fun x => ψ x * ψ x
 have k:HasCompactSupport fun x=>ψ x*ψ x:=c.mul_left
 have i:=im (cd a v) q.continuous k
 --> i : Integrable (fun x => (fderiv ℝ F x) v * (ψ x * ψ x)) volume
 have j:=im a.continuous (cd q v) (k.fderiv_apply ℝ v)
 --> j : Integrable (fun x => F x * (fderiv ℝ (fun x => ψ x * ψ x) x) v) volume
 have e:=integral_mul_fderiv_eq_neg_fderiv_mul_of_integrable i j (im a.continuous q.continuous k) (fun x _=>a.differentiable one_ne_zero x) (fun x _=>q.differentiable one_ne_zero x)
 --> e : ∫ (x : X), F x * (fderiv ℝ (fun x => ψ x * ψ x) x) v = -∫ (x : X), (fderiv ℝ F x) v * (ψ x * ψ x)
 have l:=(iq (cd b v) (c.fderiv_apply ℝ v)).sub (im ((cd a v).sub (a.continuous.pow 2)) q.continuous k)
 --> l : Integrable ((fun x => (fderiv ℝ ψ x) v ^ 2) - fun x => ((fun x => (fderiv ℝ F x) v) - F ^ 2) x * (ψ x * ψ x)) volume
 refine ⟨l,le_trans ?_ (integral_mono (i.add j).neg l fun x=>?_)⟩
 --> ⊢ 0 ≤ ∫ (x : X), (-((fun x => (fderiv ℝ F x) v * (ψ x * ψ x)) + fun x => F x * (fderiv ℝ (fun x => ψ x * ψ x) x) v)) x
 · rw [integral_neg',integral_add' i j];/-> ⊢ 0 ≤ -((∫ (a : X), (fderiv ℝ F a) v * (ψ a * ψ a)) + ∫ (a : X), F a * (fderiv ℝ (fun x => ψ x * ψ x) a) v) -/ linarith
 --> x : X
 --> ⊢ (-((fun x => (fderiv ℝ F x) v * (ψ x * ψ x)) + fun x => F x * (fderiv ℝ (fun x => ψ x * ψ x) x) v)) x ≤ …
 have d:=b.differentiable one_ne_zero x
 --> d : DifferentiableAt ℝ ψ x
 simp [fderiv_fun_mul d d]
 --> ⊢ -(F x * (ψ x * (fderiv ℝ ψ x) v + ψ x * (fderiv ℝ ψ x) v)) ≤ … + (fderiv ℝ F x) v * (ψ x * ψ x)
 nlinarith [sq_nonneg (fderiv ℝ ψ x v+F x*ψ x)]
def sr (e:ℝ) (r:Space):ℝ:=√(‖r‖^2+e)
lemma sp {e} (h:0 < e) (r):0 < sr e r:=by unfold sr;positivity
lemma sg {e} (h:0 < e) (r):‖r‖ ≤ sr e r:=Real.le_sqrt_of_sq_le (by linarith)
def FF (f:ℝ → ℝ) (e) (r:Space) (k:Fin 3):=f (sr e r)/sr e r*r k
def DD (f d:ℝ → ℝ) (e) (r:Space) (k:Fin 3):=f (sr e r)/sr e r+(d (sr e r)-f (sr e r)/sr e r)*(r k^2/sr e r^2)
lemma fld {f d:ℝ → ℝ} (o:∀s,0 < s → ContDiffAt ℝ 1 f s ∧ HasDerivAt f (d s) s ∧ 0 ≤ f s ∧ d s ≤ 0) {e} (h:0 < e) (a i k):ContDiff ℝ 1 (fun x:X=>FF f e (x i-a) k) ∧ ∀x:X,HasDerivAt (fun t:ℝ=>FF f e ((x+t•ee i k) i-a) k) (DD f d e (x i-a) k) 0:=by
 constructor
 --> ⊢ ContDiff ℝ 1 fun x => FF f e (x i - a) k
 · have s:ContDiff ℝ 1 fun x:X=>sr e (x i-a):=ContDiff.sqrt ((ContDiff.norm_sq ℝ (by fun_prop)).add contDiff_const) fun x=>by positivity
   exact (ContDiff.div (contDiff_iff_contDiffAt.2 fun x:X=>(o _ (sp h (x i-a))).1.comp (f:=fun x:X=>sr e (x i-a)) x s.contDiffAt) s fun x=>(sp h _).ne').mul (by fun_prop)
 --> ⊢ ∀ (x : X), HasDerivAt (fun t => FF f e ((x + t • ee i k) i - a) k) (DD f d e (x i - a) k) 0
 intro x
 --> x : X
 have z (t:ℝ):(x+t•ee i k) i-a=(x i-a)+t•EuclideanSpace.single k 1:=by simp [ee];/-> ⊢ x i + t • EuclideanSpace.single k 1 - a = x i - a + t • EuclideanSpace.single k 1 -/ abel
 simp only [z];generalize x i-a=r
 --> r : Space  ⊢ HasDerivAt (fun t => FF f e (r + t • EuclideanSpace.single k 1) k) (DD f d e r k) 0
 have p:=sp h r
 --> p : 0 < sr e r
 have s:HasDerivAt (fun t:ℝ=>sr e (r+t•EuclideanSpace.single k 1)) (r k/sr e r) 0:=by
  refine (((((hasDerivAt_id' (0:ℝ)).smul_const (EuclideanSpace.single k (1:ℝ))).const_add r).norm_sq.add_const e).sqrt (by positivity)).congr_deriv ?_
  --> ⊢ 2 * inner ℝ (r + 0 • EuclideanSpace.single k 1) (1 • EuclideanSpace.single k 1) / (2 * √(‖r + 0 • EuclideanSpace.single k 1‖ ^ 2 + e)) = r.ofLp k / sr e r
  simp [sr,EuclideanSpace.inner_single_right];/-> ⊢ 2 * r.ofLp k / (2 * √(‖r‖ ^ 2 + e)) = r.ofLp k / √(‖r‖ ^ 2 + e) -/ ring
 have w:=(((o _ p).2.1.comp_of_eq 0 s (by simp)).fun_div s (sp h _).ne').fun_mul ((hasDerivAt_id' (0:ℝ)).const_add (r k))
 simpa [FF] using w.congr_deriv (g':=DD f d e r k) (by simp [DD];field_simp;/-> ⊢ r.ofLp k ^ 2 * (d (sr e r) * sr e r - f (sr e r)) + sr e r ^ 2 * f (sr e r) = sr e r ^ 2 * f (sr e r) + r.ofLp k ^ 2 * (d (sr e r) * sr e r - f (sr e r)) -/ ring)
lemma dv {f d:ℝ → ℝ} {e} (h:0 < e) (r) (o:0 ≤ f (sr e r) ∧ d (sr e r) ≤ 0):2*(f (sr e r)/sr e r)+d (sr e r) ≤ ∑k,DD f d e r k ∧ ‖(f (sr e r)/sr e r)•r‖ ≤ f (sr e r):=by
 have p:=sp h r
 --> p : 0 < sr e r
 have g:=sg h r
 --> g : ‖r‖ ≤ sr e r
 have q:=div_nonneg o.1 p.le
 --> q : 0 ≤ f (sr e r) / sr e r
 constructor
 --> ⊢ 2 * (f (sr e r) / sr e r) + d (sr e r) ≤ ∑ k, DD f d e r k
 · have:‖r‖^2/sr e r^2 ≤ 1:=div_le_one_of_le₀ (by gcongr) (by positivity)
   simp only [DD,sum_add_distrib,←mul_sum]
   --> ⊢ … ≤ ∑ x, f (sr e r) / sr e r + (d (sr e r) - f (sr e r) / sr e r) * ∑ i, r.ofLp i ^ 2 / sr e r ^ 2
   rw [Fin.sum_univ_three,←sum_div,←ns];/-> ⊢ … ≤ f (sr e r) / sr e r + f (sr e r) / sr e r + f (sr e r) / sr e r + (d (sr e r) - f (sr e r) / sr e r) * (‖r‖ ^ 2 / sr e r ^ 2) -/ nlinarith [o.2]
 --> ⊢ ‖(f (sr e r) / sr e r) • r‖ ≤ f (sr e r)
 rw [norm_smul,Real.norm_of_nonneg q]
 --> ⊢ f (sr e r) / sr e r * ‖r‖ ≤ f (sr e r)
 exact (mul_le_mul_of_nonneg_left g q).trans_eq (by field_simp)
def LL (e) (r:Space):=∑k,(DD fA dA e (r-nA) k+DD fB dB e (r-nB) k-(FF fA e (r-nA) k+FF fB e (r-nB) k)^2)
lemma tri {e} (h:0 < e) (r):3.881 ≤ sr e (r-nA)+sr e (r-nB):=by
 have a:|r 2-1.74| ≤ _:=(PiLp.norm_apply_le (r-nA) 2).trans (sg h _)
 --> a : |r.ofLp 2 - 1.74| ≤ sr e (r - nA)
 have b:|r 2- -2.141| ≤ _:=(PiLp.norm_apply_le (r-nB) 2).trans (sg h _)
 --> b : |r.ofLp 2 - -2.141| ≤ sr e (r - nB)
 linarith [(abs_le.1 a).1,(abs_le.1 b).2]
lemma one {e} (h:0 < e) (r):16/sr e (r-nA)+13/sr e (r-nB) ≤ LL e r/2+W RA lA (sr e (r-nA))+W RB lB (sr e (r-nB))+3061/50:=by
 have p:=sp h (r-nA)
 --> p : 0 < sr e (r - nA)
 have q:=sp h (r-nB)
 --> q : 0 < sr e (r - nB)
 have oa:=(okA _ p).2.2
 --> oa : 0 ≤ fA (sr e (r - nA)) ∧ dA (sr e (r - nA)) ≤ 0
 have ob:=(okB _ q).2.2
 --> ob : 0 ≤ fB (sr e (r - nB)) ∧ dB (sr e (r - nB)) ≤ 0
 obtain ⟨a,a'⟩:=dv h _ oa
 --> a : 2 * (fA (sr e (r - nA)) / sr e (r - nA)) + dA (sr e (r - nA)) ≤ ∑ k, DD fA dA e (r - nA) k
 --> a' : ‖(fA (sr e (r - nA)) / sr e (r - nA)) • (r - nA)‖ ≤ fA (sr e (r - nA))
 obtain ⟨b,b'⟩:=dv h _ ob
 --> b : 2 * (fB (sr e (r - nB)) / sr e (r - nB)) + dB (sr e (r - nB)) ≤ ∑ k, DD fB dB e (r - nB) k
 --> b' : ‖(fB (sr e (r - nB)) / sr e (r - nB)) • (r - nB)‖ ≤ fB (sr e (r - nB))
 have c:=pow_le_pow_left₀ (norm_nonneg _) (norm_add_le_of_le a' b') 2
 --> c : ‖(fA (sr e (r - nA)) / sr e (r - nA)) • (r - nA) + (fB (sr e (r - nB)) / sr e (r - nB)) • (r - nB)‖ ^ 2 ≤ (fA (sr e (r - nA)) + fB (sr e (r - nB))) ^ 2
 rw [ns] at c
 --> c : ∑ k, (… + …).ofLp k ^ 2 ≤ …
 change ∑k,(FF fA e (r-nA) k+FF fB e (r-nB) k)^2 ≤ _ at c
 --> c : ∑ k, (FF fA e (r - nA) k + FF fB e (r - nB) k) ^ 2 ≤ (fA (sr e (r - nA)) + fB (sr e (r - nB))) ^ 2
 have z:=tri h r
 --> z : 3.881 ≤ sr e (r - nA) + sr e (r - nB)
 rw [LL,sum_sub_distrib,sum_add_distrib]
 --> ⊢ … ≤ (∑ x, DD fA dA e (r - nA) x + ∑ x, DD fB dB e (r - nB) x - ∑ x, (FF fA e (r - nA) x + FF fB e (r - nB) x) ^ 2) / 2 + W RA lA (sr e (r - nA)) + W RB lB (sr e (r - nB)) + 3061 / 50
 generalize sr e (r-nA)=s at *
 --> s : ℝ;  p : 0 < s;  oa : 0 ≤ fA s ∧ dA s ≤ 0;  a : 2 * (fA s / s) + dA s ≤ ∑ k, DD fA dA e (r - nA) k
 --> a' : ‖(fA s / s) • (r - nA)‖ ≤ fA s
 --> c : ∑ k, (FF fA e (r - nA) k + FF fB e (r - nB) k) ^ 2 ≤ (fA s + fB (sr e (r - nB))) ^ 2
 --> z : 3.881 ≤ s + sr e (r - nB)
 --> ⊢ 16 / s + 13 / sr e (r - nB) ≤ … + W RA lA s + W RB lB (sr e (r - nB)) + 3061 / 50
 generalize sr e (r-nB)=t at *
 --> t : ℝ;  q : 0 < t;  ob : 0 ≤ fB t ∧ dB t ≤ 0;  b : 2 * (fB t / t) + dB t ≤ ∑ k, DD fB dB e (r - nB) k
 --> b' : ‖(fB t / t) • (r - nB)‖ ≤ fB t
 --> c : ∑ k, (FF fA e (r - nA) k + FF fB e (r - nB) k) ^ 2 ≤ (fA s + fB t) ^ 2;  z : 3.881 ≤ s + t
 --> ⊢ 16 / s + 13 / t ≤ … + W RB lB t + 3061 / 50
 have k:fA s*fB t ≤ 0.24:=by
  rcases le_total 1.94 s with g|g
  --> g : 1.94 ≤ s
  · refine (mul_le_mul (smA s _ g ?_) (smB t 0 q.le ?_) ob.1 ?_).trans ?_ <;> norm_num [fA,fB,pA,pB]
  --> g : s ≤ 1.94
  · refine (mul_le_mul (smA s 0 p.le ?_) (smB t 1.94 (by linarith) ?_) ob.1 ?_).trans ?_ <;> norm_num [fA,fB,pA,pB]
 have l:0.24 ≤ TA s+TB t+3061/50:=by
  rcases le_total s (9/10) with g|g
  --> g : s ≤ 9 / 10
  · linarith [tA s p,tB3 t q (by linarith)]
  --> g : 9 / 10 ≤ s
  rcases le_total t (9/10) with j|j
  --> j : t ≤ 9 / 10
  · linarith [tB t q,tA3 s p (by linarith)]
  --> j : 9 / 10 ≤ t
  linarith [tA2 s p g,tB2 t q j]
 unfold TA TB at l;/-> l : 0.24 ≤ fA s / s + dA s / 2 - fA s ^ 2 / 2 - 16 / s + W RA lA s + (fB t / t + dB t / 2 - fB t ^ 2 / 2 - 13 / t + W RB lB t) + 3061 / 50 -/ linarith
lemma ker {R s t d:ℝ} (h:0 < R) (p:0 < d) (g:d ≤ s+t):27/8/R*(u R s*u R t) ≤ 1/d:=by
 unfold u
 --> ⊢ 27 / 8 / R * (max 0 (1 - s / R) * max 0 (1 - t / R)) ≤ 1 / d
 rcases le_total (1-s/R) 0 with a|a
 --> a : 1 - s / R ≤ 0
 · rw [max_eq_left a];/-> ⊢ 27 / 8 / R * (0 * max 0 (1 - t / R)) ≤ 1 / d -/ simp [p.le]
 --> a : 0 ≤ 1 - s / R
 rcases le_total (1-t/R) 0 with b|b
 --> b : 1 - t / R ≤ 0
 · rw [max_eq_left b];/-> ⊢ 27 / 8 / R * (max 0 (1 - s / R) * 0) ≤ 1 / d -/ simp [p.le]
 --> b : 0 ≤ 1 - t / R
 rw [max_eq_right a,max_eq_right b,le_div_iff₀ p]
 --> ⊢ 27 / 8 / R * ((1 - s / R) * (1 - t / R)) * d ≤ 1
 have k (a b c:ℝ) (_:0 ≤ a) (_:0 ≤ b) (z:0 ≤ c) (_:a+b+c ≤ 2):27/8*(a*b*c) ≤ 1:=by
  have:a*b ≤ (2-c)^2/4:=by nlinarith [sq_nonneg (a-b)]
  nlinarith [mul_le_mul_of_nonneg_right this z,mul_nonneg (sq_nonneg (c-2/3)) (show 0 ≤ 8/3-c by linarith)]
 refine le_of_eq_of_le (by ring) (k _ _ (d/R) a b (by positivity) ?_)
 --> ⊢ 1 - s / R + (1 - t / R) + d / R ≤ 2
 have:=div_le_div_of_nonneg_right g h.le
 --> this : d / R ≤ (s + t) / R
 rw [add_div] at this;/-> this : d / R ≤ s / R + t / R -/ linarith
lemma many {e} (h:0 < e) (x:X) (hx:∀i j,i≠j → x i≠x j):-2443.48 ≤ (∑i,LL e (x i))/2+min (rep x-∑i,(16/sr e (x i-nA)+13/sr e (x i-nB))+208/3.881) 99999:=by
 have o:=sum_le_sum (s:=univ) fun i _=>one h (x i)
 --> o : ∑ i, (16 / sr e (x i - nA) + 13 / sr e (x i - nB)) ≤ ∑ i, (LL e (x i) / 2 + W RA lA (sr e (x i - nA)) + W RB lB (sr e (x i - nB)) + 3061 / 50)
 let a (i):=u RA (sr e (x i-nA))
 let b (i):=u RB (sr e (x i-nB))
 have k (i j):27/8/RA*(a i*a j)+27/8/RB*(b i*b j) ≤ 1/‖x i-x j‖+if i=j then 27/8/RA*a i^2+27/8/RB*b i^2 else 0:=by
  by_cases g:i=j
  --> g : i = j
  · simp [g,sq]
  --> g : ¬i = j
  have p:=norm_sub_pos_iff.2 (hx i j g)
  --> p : 0 < ‖x i - x j‖
  have t (n):‖x i-x j‖ ≤ sr e (x i-n)+sr e (x j-n):=by simpa using norm_sub_le_of_le (sg h (x i-n)) (sg h (x j-n))
  have z:a i=0∨b i=0:=(le_total 1 (sr e (x i-nA))).imp (fun _=>max_eq_left (by unfold RA;linarith)) fun _=>max_eq_left (by unfold RB;/-> x✝ : sr e (x i - nA) ≤ 1  ⊢ 1 - sr e (x i - nB) / (51 / 125) ≤ 0 -/ linarith [tri h (x i)])
  rcases z with z|z <;> simp only [if_neg g,z,zero_mul,mul_zero,add_zero,zero_add] <;> exact ker (by norm_num) p (t _)
 rw [←sub_le_iff_le_add',le_min_iff];constructor
 --> ⊢ -2443.48 - (∑ i, LL e (x i)) / 2 ≤ rep x - ∑ i, (16 / sr e (x i - nA) + 13 / sr e (x i - nB)) + 208 / 3.881
 · have l:=sum_le_sum (s:=univ) fun i _=>sum_le_sum (s:=univ) fun j _=>k i j
   --> l : ∑ i, ∑ i_1, (27 / 8 / RA * (a i * a i_1) + 27 / 8 / RB * (b i * b i_1)) ≤ ∑ i, ∑ i_1, (1 / ‖x i - x i_1‖ + if i = i_1 then 27 / 8 / RA * a i ^ 2 + 27 / 8 / RB * b i ^ 2 else 0)
   change _ ≤ ∑i,(LL e (x i)/2+27/8/RA*(lA*a i-a i^2/2)+27/8/RB*(lB*b i-b i^2/2)+3061/50) at o
   --> o : … ≤ ∑ i, (LL e (x i) / 2 + 27 / 8 / RA * (lA * a i - a i ^ 2 / 2) + 27 / 8 / RB * (lB * b i - b i ^ 2 / 2) + 3061 / 50)
   simp only [rep,sum_add_distrib,sum_sub_distrib,←mul_sum,←sum_mul,←sum_div,sum_ite_eq,mem_univ,if_true,sum_const,card_univ,Fintype.card_fin,nsmul_eq_mul,Nat.cast_ofNat,RA,RB,lA,lB] at l o ⊢
   --> l : 27 / 8 / (179 / 500) * ((∑ i, a i) * ∑ i, a i) + 27 / 8 / (51 / 125) * ((∑ i, b i) * ∑ i, b i) ≤ ∑ x_1, ∑ x_2, 1 / ‖x x_1 - x x_2‖ + (27 / 8 / (179 / 500) * ∑ i, a i ^ 2 + 27 / 8 / (51 / 125) * ∑ i, b i ^ 2)
   --> o : ∑ x_1, 16 / sr e (x x_1 - nA) + ∑ x_1, 13 / sr e (x x_1 - nB) ≤ (∑ i, LL e (x i)) / 2 + 27 / 8 / (179 / 500) * (11299 / 1000 * ∑ i, a i - (∑ i, a i ^ 2) / 2) + 27 / 8 / (51 / 125) * (673 / 125 * ∑ i, b i - (∑ i, b i ^ 2) / 2) + 29 * 3061 / 50
   --> ⊢ -2443.48 - (∑ i, LL e (x i)) / 2 ≤ (∑ i, ∑ j, 1 / ‖x i - x j‖) / 2 - (∑ x_1, 16 / sr e (x x_1 - nA) + ∑ x_1, 13 / sr e (x x_1 - nB)) + 208 / 3.881
   linarith [show 0 ≤ (∑i,a i-11299/1000)^2 from sq_nonneg _,show 0 ≤ (∑i,b i-5384/1000)^2 from sq_nonneg _]
 --> ⊢ -2443.48 - (∑ i, LL e (x i)) / 2 ≤ 99999
 have l (i):-2000 ≤ LL e (x i):=by
  have o:=one h (x i)
  --> o : 16 / sr e (x i - nA) + 13 / sr e (x i - nB) ≤ … + 3061 / 50
  have p:=sp h (x i-nA)
  --> p : 0 < sr e (x i - nA)
  have q:=sp h (x i-nB)
  --> q : 0 < sr e (x i - nB)
  have z:0 ≤ LL e (x i)/2+27/8/RA*(lA*a i-a i^2/2)+27/8/RB*(lB*b i-b i^2/2)+3061/50:=le_trans (by positivity) o
  unfold RA RB lA lB at z
  --> z : 0 ≤ LL e (x i) / 2 + 27 / 8 / (179 / 500) * (11299 / 1000 * a i - a i ^ 2 / 2) + 27 / 8 / (51 / 125) * (673 / 125 * b i - b i ^ 2 / 2) + 3061 / 50
  linarith [sq_nonneg (a i-11299/1000),sq_nonneg (b i-5384/1000)]
 have:=sum_le_sum (s:=univ) fun i _=>l i
 --> this : ∑ i, -2000 ≤ ∑ i, LL e (x i)
 norm_num at this;/-> this : -58000 ≤ ∑ i, LL e (x i) -/ linarith
lemma aen (f:X→ₗ[ℝ]Space) (h:Function.Surjective f) (a):∀ᵐx:X,f x≠a:=
 (ae_comp_linearMap_mem_iff f volume volume h (measurableSet_singleton a).compl).2 (Measure.ae_ne volume a)
lemma low (ψ) (H:SS.IsState ψ):-2443.48 ≤ SS.energy ψ:=by
 obtain ⟨b,c,-,n⟩:=H
 --> b : ContDiff ℝ (↑⊤) ψ;  c : HasCompactSupport ψ;  n : ∫ (x : Fin 29 → Space), ψ x ^ 2 = 1
 replace b:ContDiff ℝ 1 ψ:=b.of_le (by simp)
 unfold Particles.energy
 --> ⊢ -2443.48 ≤ ∫ (x : Fin 29 → Space), kinetic SS.mass ψ x + SS.potential x * ψ x ^ 2
 by_cases E:Integrable fun x=>kinetic SS.mass ψ x+SS.potential x*ψ x^2
 swap
 --> E : ¬Integrable (fun x => kinetic SS.mass ψ x + SS.potential x * ψ x ^ 2) volume
 · rw [integral_undef E];/-> ⊢ -2443.48 ≤ 0 -/ norm_num
 --> E : Integrable (fun x => kinetic SS.mass ψ x + SS.potential x * ψ x ^ 2) volume
 have Q:=iq b.continuous c
 --> Q : Integrable (fun x => ψ x ^ 2) volume
 have K:Integrable fun x=>kinetic SS.mass ψ x:=by
  simp only [kin];/-> ⊢ Integrable (fun x => ∑ i, ∑ k, (fderiv ℝ ψ x) (ee i k) ^ 2 / 2) volume -/ exact integrable_finset_sum _ fun i _=>integrable_finset_sum _ fun k _=>(iq (cd b _) (c.fderiv_apply ℝ _)).div_const _
 have V:Integrable fun x=>SS.potential x*ψ x^2:=(integrable_add_iff_integrable_right' K).1 E
 have A (a):∀ᵐx:X,∀i,‖x i-a‖>0:=ae_all_iff.2 fun i=>(aen (LinearMap.proj i) (fun r=>⟨fun _=>r,rfl⟩) a).mono fun x h=>norm_sub_pos_iff.2 h
 have J:∀ᵐx:X,∀i j,i≠j → x i≠x j:=by
  simp only [ae_all_iff];intro i j h
  --> i j : I;  h : i ≠ j  ⊢ ∀ᵐ (a : X), a i ≠ a j
  exact (aen ((LinearMap.proj i:X→ₗ[ℝ]Space)-LinearMap.proj j) (fun r=>⟨Pi.single i r,by simp [h.symm]⟩) 0).mono fun x h=>sub_ne_zero.1 h
 let G (e) (x:X):=min (rep x-∑i,(16/sr e (x i-nA)+13/sr e (x i-nB))+208/3.881) 99999*ψ x^2
 have M (e):AEStronglyMeasurable (G e) volume:=by
  have:=b.continuous.measurable
  --> this : Measurable ψ
  apply Measurable.aestronglyMeasurable;unfold G rep sr;/-> ⊢ Measurable fun x => min (∑ i, (∑ j, 1 / ‖x i - x j‖) / 2 - ∑ i, (16 / √(‖x i - nA‖ ^ 2 + e) + 13 / √(‖x i - nB‖ ^ 2 + e)) + 208 / 3.881) 99999 * ψ x ^ 2 -/ fun_prop
 let D (x):=|SS.potential x*ψ x^2|+99999*ψ x^2
 have Di:Integrable D:=V.abs.add (Q.const_mul _)
 have B (e) (h:0 ≤ e):∀ᵐx,‖G e x‖ ≤ D x:=by
  filter_upwards [A nA,A nB] with x p q
  --> x : X;  p : ∀ (i : I), ‖x i - nA‖ > 0;  q : ∀ (i : I), ‖x i - nB‖ > 0
  have s (r):‖r‖ ≤ sr e r:=Real.le_sqrt_of_sq_le (by linarith)
  have l:=sum_le_sum (s:=univ) fun i _=>add_le_add (div_le_div_of_nonneg_left (a:=16) (by norm_num) (p i) (s _)) (div_le_div_of_nonneg_left (a:=13) (by norm_num) (q i) (s _))
  --> l : ∑ i, (16 / sr e (x i - nA) + 13 / sr e (x i - nB)) ≤ ∑ i, (16 / ‖x i - nA‖ + 13 / ‖x i - nB‖)
  simp only [G,D,Real.norm_eq_abs,abs_mul,abs_sq,←add_mul]
  --> ⊢ |min (rep x - ∑ i, (16 / sr e (x i - nA) + 13 / sr e (x i - nB)) + 208 / 3.881) 99999| * ψ x ^ 2 ≤ (|SS.potential x| + 99999) * ψ x ^ 2
  have:=abs_nonneg (SS.potential x)
  --> this : 0 ≤ |SS.potential x|
  exact mul_le_mul_of_nonneg_right (abs_le.2 ⟨le_min (by linarith [pot x,neg_abs_le (SS.potential x)]) (by linarith),min_le_of_right_le (by linarith)⟩) (sq_nonneg _)
 have Gi (e h):=Di.mono' (M e) (B e h)
 --> Gi : ∀ (e : ℝ), 0 ≤ e → Integrable (G e) volume
 have T:Tendsto (fun e=>∫x,G e x) (𝓝[>]0) (𝓝 (∫x,G 0 x)):=by
  refine tendsto_integral_filter_of_dominated_convergence D (.of_forall M) (eventually_nhdsWithin_of_forall fun e h=>B e (le_of_lt h)) Di ?_
  --> ⊢ ∀ᵐ (a : X), Tendsto (fun n => G n a) (𝓝[>] 0) (𝓝 (G 0 a))
  filter_upwards [A nA,A nB] with x p q
  --> x : X;  p : ∀ (i : I), ‖x i - nA‖ > 0;  q : ∀ (i : I), ‖x i - nB‖ > 0
  --> ⊢ Tendsto (fun n => G n x) (𝓝[>] 0) (𝓝 (G 0 x))
  have s (z:ℝ) (r:Space) (h:‖r‖>0):Tendsto (fun e=>z/sr e r) (𝓝[>]0) (𝓝 (z/sr 0 r)):=tendsto_const_nhds.div (Continuous.continuousWithinAt (f:=fun e=>sr e r) (by unfold sr;fun_prop)) (by unfold sr;/-> z : ℝ;  r : Space;  h : ‖r‖ > 0  ⊢ √(‖r‖ ^ 2 + 0) ≠ 0 -/ positivity)
  exact ((((tendsto_finset_sum _ fun i _=>(s 16 _ (p i)).add (s 13 _ (q i))).const_sub _).add_const _).min tendsto_const_nhds).mul_const _
 have Z:∫x,G 0 x ≤ ∫x,SS.potential x*ψ x^2:=integral_mono (Gi 0 le_rfl) V fun x=>mul_le_mul_of_nonneg_right (by simp [pot,sr]) (sq_nonneg _)
 rw [integral_add K V,←sub_le_iff_le_add']
 --> ⊢ -2443.48 - ∫ (a : Fin 29 → Space), kinetic SS.mass ψ a ≤ ∫ (a : Fin 29 → Space), SS.potential a * ψ a ^ 2
 refine (ge_of_tendsto T (eventually_nhdsWithin_of_forall fun e (h:0 < e)=>?_)).trans Z
 --> e : ℝ;  h : 0 < e  ⊢ -2443.48 - ∫ (a : Fin 29 → Space), kinetic SS.mass ψ a ≤ ∫ (x : X), G e x
 have C (i k):=(fld okA h nA i k).1.add (fld okB h nB i k).1
 --> C : ∀ (i : I) (k : Fin 3), ContDiff ℝ 1 fun x => FF fA e (x i - nA) k + FF fB e (x i - nB) k
 have P:=psum fun i=>psum fun k=>ibp (C i k) b c (ee i k)
 --> P : Pos fun x => ∑ i, ∑ i_1, ((fderiv ℝ ψ x) (ee i i_1) ^ 2 - ((fderiv ℝ (fun x => FF fA e (x i - nA) i_1 + FF fB e (x i - nB) i_1) x) (ee i i_1) - (FF fA e (x i - nA) i_1 + FF fB e (x i - nB) i_1) ^ 2) * (ψ x * ψ x))
 have d (i k x):=line (C i k) (((fld okA h nA i k).2 x).fun_add ((fld okB h nB i k).2 x))
 --> d : ∀ (i : I) (k : Fin 3) (x : X), (fderiv ℝ (fun x => FF fA e (x i - nA) k + FF fB e (x i - nB) k) x) (ee i k) = DD fA dA e (x i - nA) k + DD fB dB e (x i - nB) k
 simp only [d] at P
 --> P : Pos fun x => ∑ x_1, ∑ x_2, ((fderiv ℝ ψ x) (ee x_1 x_2) ^ 2 - (DD fA dA e (x x_1 - nA) x_2 + DD fB dB e (x x_1 - nB) x_2 - (FF fA e (x x_1 - nA) x_2 + FF fB e (x x_1 - nB) x_2) ^ 2) * (ψ x * ψ x))
 have z:=integral_mono_ae ((P.1.div_const 2).add (Q.const_mul (-2443.48))) (K.add (Gi e h.le)) (J.mono fun x j=>by
  --> x : X;  j : ∀ (i j : I), i ≠ j → x i ≠ x j
  --> ⊢ ((fun x => (∑ x_1, ∑ x_2, ((fderiv ℝ ψ x) (ee x_1 x_2) ^ 2 - (DD fA dA e (x x_1 - nA) x_2 + DD fB dB e (x x_1 - nB) x_2 - (FF fA e (x x_1 - nA) x_2 + FF fB e (x x_1 - nB) x_2) ^ 2) * (ψ x * ψ x))) / 2) + fun x => -2443.48 * ψ x ^ 2) x ≤ ((fun x => kinetic SS.mass ψ x) + G e) x
  have:=mul_le_mul_of_nonneg_right (many h x j) (sq_nonneg (ψ x))
  --> this : -2443.48 * ψ x ^ 2 ≤ ((∑ i, LL e (x i)) / 2 + min (rep x - ∑ i, (16 / sr e (x i - nA) + 13 / sr e (x i - nB)) + 208 / 3.881) 99999) * ψ x ^ 2
  simp only [Pi.add_apply,G,kin,LL,sum_sub_distrib,←sum_mul,←sum_div] at this ⊢
  --> this : -2443.48 * ψ x ^ 2 ≤ ((∑ x_1, ∑ x_2, (DD fA dA e (x x_1 - nA) x_2 + DD fB dB e (x x_1 - nB) x_2) - ∑ x_1, ∑ x_2, (FF fA e (x x_1 - nA) x_2 + FF fB e (x x_1 - nB) x_2) ^ 2) / 2 + …) * ψ x ^ 2
  --> ⊢ (∑ x_1, ∑ x_2, (fderiv ℝ ψ x) (ee x_1 x_2) ^ 2 - (∑ x_1, ∑ x_2, (DD fA dA e (x x_1 - nA) x_2 + DD fB dB e (x x_1 - nB) x_2) - ∑ x_1, ∑ x_2, …) * (ψ x * ψ x)) / 2 + -2443.48 * ψ x ^ 2 ≤ (∑ i, ∑ i_1, (fderiv ℝ ψ x) (ee i i_1) ^ 2) / 2 + min (rep x - ∑ i, (16 / sr e (x i - nA) + 13 / sr e (x i - nB)) + 208 / 3.881) 99999 * ψ x ^ 2
  linarith)
 --> z : ∫ (x : X), ((fun x => (∑ x_1, ∑ x_2, ((fderiv ℝ ψ x) (ee x_1 x_2) ^ 2 - (DD fA dA e (x x_1 - nA) x_2 + DD fB dB e (x x_1 - nB) x_2 - (FF fA e (x x_1 - nA) x_2 + FF fB e (x x_1 - nB) x_2) ^ 2) * (ψ x * ψ x))) / 2) + fun x => -2443.48 * ψ x ^ 2) x ≤ ∫ (x : X), ((fun x => kinetic SS.mass ψ x) + G e) x
 rw [integral_add' (P.1.div_const 2) (Q.const_mul _),integral_add' K (Gi e h.le),integral_div,integral_const_mul,n] at z
 --> z : (∫ (a : X), ∑ x, ∑ x_1, ((fderiv ℝ ψ a) (ee x x_1) ^ 2 - (DD fA dA e (a x - nA) x_1 + DD fB dB e (a x - nB) x_1 - (FF fA e (a x - nA) x_1 + FF fB e (a x - nB) x_1) ^ 2) * (ψ a * ψ a))) / 2 + -2443.48 * 1 ≤ (∫ (a : Fin 29 → Space), kinetic SS.mass ψ a) + ∫ (a : Fin 29 → Space), G e a
 linarith [P.2]
def H (x:ℝ):=expNegInvGlue (1-x^2)
lemma Hc:ContDiff ℝ (⊤:ℕ∞) H:=expNegInvGlue.contDiff.comp (by fun_prop)
lemma Hz {x} (h:H x≠0):|x| ≤ 1:=by
 rw [←sq_le_one_iff_abs_le_one];by_contra g;/-> g : ¬x ^ 2 ≤ 1  ⊢ False -/ exact h (expNegInvGlue.zero_of_nonpos (by linarith))
lemma Hs:HasCompactSupport H:=.of_support_subset_isCompact (isCompact_Icc (a:= -1) (b:=1)) fun _ h=>abs_le.1 (Hz h)
lemma jq {f:ℝ → ℝ} (a:Continuous f) (b:HasCompactSupport f):Integrable fun x=>f x^2:=by
 simp only [sq];/-> ⊢ Integrable (fun x => f x * f x) volume -/ exact (a.mul a).integrable_of_hasCompactSupport b.mul_left
lemma Hk:∫x,deriv H x^2 ≤ 3.1*∫x,H x^2:=by
 let p:Polynomial ℝ:=.C (-1.341)+.C (-0.668)*.X+.C (-1.071)*(.X*.X)
 let q (x:ℝ):=x*(p.eval (1-x^2)⁻¹*H x)*H x
 have c:ContDiff ℝ (⊤:ℕ∞) q:=(contDiff_id.mul ((expNegInvGlue.contDiff_polynomial_eval_inv_mul p).comp (f:=fun x:ℝ=>1-x^2) (by fun_prop))).mul Hc
 have s:HasCompactSupport q:=Hs.mul_left
 have i:Integrable (deriv q):=(c.continuous_deriv (by simp)).integrable_of_hasCompactSupport s.deriv
 have z:=integral_eq_zero_of_hasDerivAt_of_integrable (fun x=>(c.differentiable (by simp) x).hasDerivAt) i (c.continuous.integrable_of_hasCompactSupport s)
 --> z : ∫ (x : ℝ), deriv q x = 0
 have j:=(jq Hc.continuous Hs).const_mul 3.1
 --> j : Integrable (fun x => 3.1 * H x ^ 2) volume
 refine (integral_mono (jq (Hc.continuous_deriv (by simp)) Hs.deriv) (i.add j) fun x=>?_).trans_eq (by rw [integral_add' i j,z,zero_add,integral_const_mul])
 --> x : ℝ  ⊢ deriv H x ^ 2 ≤ (deriv q + fun x => 3.1 * H x ^ 2) x
 have d (p:Polynomial ℝ):HasDerivAt (fun x=>p.eval (1-x^2)⁻¹*H x) ((Polynomial.X^2*(p-p.derivative)).eval (1-x^2)⁻¹*H x*(-(2*x))) x:=
  ((expNegInvGlue.hasDerivAt_polynomial_eval_inv_mul p _).comp x ((hasDerivAt_pow 2 x).const_sub 1)).congr_deriv (by simp [H])
 have a:=d 1
 --> a : HasDerivAt (fun x => Polynomial.eval (1 - x ^ 2)⁻¹ 1 * H x) (Polynomial.eval (1 - x ^ 2)⁻¹ (Polynomial.X ^ 2 * (1 - Polynomial.derivative 1)) * H x * -(2 * x)) x
 simp only [Polynomial.eval_one,one_mul] at a
 --> a : HasDerivAt (fun x => H x) … x
 have b:deriv q x=_:=(((hasDerivAt_id' x).fun_mul (d p)).fun_mul a).deriv
 --> b : deriv q x = (1 * (Polynomial.eval (1 - x ^ 2)⁻¹ p * H x) + x * (Polynomial.eval (1 - x ^ 2)⁻¹ (Polynomial.X ^ 2 * (p - Polynomial.derivative p)) * H x * -(2 * x))) * H x + x * (Polynomial.eval (1 - x ^ 2)⁻¹ p * H x) * (Polynomial.eval (1 - x ^ 2)⁻¹ (Polynomial.X ^ 2 * (1 - Polynomial.derivative 1)) * H x * -(2 * x))
 simp only [Pi.add_apply,b,a.deriv]
 rcases le_or_gt (1-x^2) 0 with g|g
 --> g : 1 - x ^ 2 ≤ 0  ⊢ (long)
 · simp [H,expNegInvGlue.zero_of_nonpos g]
 --> g : 0 < 1 - x ^ 2  ⊢ (long)
 have e:x^2*(1-x^2)⁻¹^2=(1-x^2)⁻¹^2-(1-x^2)⁻¹:=by field_simp;/-> ⊢ x ^ 2 = 1 - (1 - x ^ 2) -/ ring
 have y1:1 ≤ (1-x^2)⁻¹:=(one_le_inv₀ g).2 (by nlinarith)
 generalize (1-x^2)⁻¹=y at e y1 ⊢
 --> y : ℝ;  e : x ^ 2 * y ^ 2 = y ^ 2 - y;  y1 : 1 ≤ y
 --> ⊢ (Polynomial.eval y (Polynomial.X ^ 2 * (1 - Polynomial.derivative 1)) * H x * -(2 * x)) ^ 2 ≤ (1 * (Polynomial.eval y p * H x) + x * (Polynomial.eval y (Polynomial.X ^ 2 * (p - Polynomial.derivative p)) * H x * -(2 * x))) * H x + x * (Polynomial.eval y p * H x) * (Polynomial.eval y (Polynomial.X ^ 2 * (1 - Polynomial.derivative 1)) * H x * -(2 * x)) + 3.1 * H x ^ 2
 have k:0 ≤ 3.1+(-1.341-0.668*y-1.071*y^2)+(x^2*y^2)*(4.028-1.612*y+0.284*y^2):=by
  rw [e];/-> ⊢ 0 ≤ 3.1 + (-1.341 - 0.668 * y - 1.071 * y ^ 2) + (y ^ 2 - y) * (4.028 - 1.612 * y + 0.284 * y ^ 2) -/ nlinarith [sq_nonneg (y^2-3.338*y+2.47),sq_nonneg (y-1),sq_nonneg (y-2.2),sq_nonneg (y^2-3.338*y+2.4),sq_nonneg (y^2-3.338*y+2.48)]
 simp [p]
 --> ⊢ (y ^ 2 * H x * (2 * x)) ^ 2 ≤ ((-1.341 + -(0.668 * y) + -(1.071 * (y * y))) * H x + -(x * (y ^ 2 * (-1.341 + -(0.668 * y) + -(1.071 * (y * y)) - (-0.668 + -(1.071 * (y + y)))) * H x * (2 * x)))) * H x + -(x * ((-1.341 + -(0.668 * y) + -(1.071 * (y * y))) * H x) * (y ^ 2 * H x * (2 * x))) + 3.1 * H x ^ 2
 linarith [mul_nonneg k (sq_nonneg (H x))]
open Numerics
abbrev Pm:=Equiv.Perm I
abbrev J:=I×Fin 3
def arg (σ:Pm) (p:J) (t:ℝ):=(t-cc (σ p.1) p.2)/ww (σ p.1) p.2
def Ph (σ:Pm) (x:X):=∏p:J,H (arg σ p (x p.1 p.2))
lemma Pc (σ):ContDiff ℝ (⊤:ℕ∞) (Ph σ):=contDiff_prod fun p _=>Hc.comp (by unfold arg;/-> ⊢ ContDiff ℝ ↑⊤ fun y => ((y p.1).ofLp p.2 - cc ↑(σ p.1) ↑p.2) / ww ↑(σ p.1) ↑p.2 -/ fun_prop)
lemma P1 (σ):ContDiff ℝ 1 (Ph σ):=(Pc σ).of_le (by simp)
lemma fub (g:J → ℝ → ℝ):∫x:X,∏p:J,g p (x p.1 p.2)=∏p,∫t,g p t:=by
 simp only [Fintype.prod_prod_type]
 --> ⊢ ∫ (x : X), ∏ x_1, ∏ x_2, g (x_1, x_2) ((x x_1).ofLp x_2) = ∏ x, ∏ y, ∫ (t : ℝ), g (x, y) t
 rw [integral_fintype_prod_volume_eq_prod (fun i (r:Space)=>∏k,g (i,k) (r k))]
 --> ⊢ ∏ i, ∫ (x : Space), ∏ k, g (i, k) (x.ofLp k) = ∏ x, ∏ y, ∫ (t : ℝ), g (x, y) t
 refine prod_congr rfl fun i _=>?_
 --> i : I;  x✝ : i ∈ univ  ⊢ ∫ (x : Space), ∏ k, g (i, k) (x.ofLp k) = ∏ y, ∫ (t : ℝ), g (i, y) t
 rw [←integral_fintype_prod_volume_eq_prod]
 --> ⊢ ∫ (x : Space), ∏ k, g (i, k) (x.ofLp k) = ∫ (x : Fin 3 → ℝ), ∏ i_1, g (i, i_1) (x i_1)
 exact (EuclideanSpace.volume_preserving_symm_measurableEquiv_toLp (Fin 3)).integral_comp' (fun r=>∏k,g (i,k) (r k))
lemma Pk (σ:Pm) (i k):∫x,fderiv ℝ (Ph σ) x (ee i k)^2/2 ≤ 1.55/ww (σ i) k^2*∫x,Ph σ x^2:=by
 let g (p:J) (t):=if p=(i,k) then deriv H (arg σ p t)/ww (σ i) k else H (arg σ p t)
 have d (x):fderiv ℝ (Ph σ) x (ee i k)=∏p:J,g p (x p.1 p.2):=by
  apply line (P1 σ)
  --> ⊢ HasDerivAt (fun t => Ph σ (x + t • ee i k)) (∏ p, g p ((x p.1).ofLp p.2)) 0
  have e (t:ℝ):Ph σ (x+t•ee i k)=H (arg σ (i,k) (x i k+t))*∏p∈univ.erase (i,k),g p (x p.1 p.2):=by
   rw [Ph,←mul_prod_erase _ _ (mem_univ (i,k))]
   --> ⊢ H (arg σ (i, k) (((x + t • ee i k) (i, k).1).ofLp (i, k).2)) * ∏ x_1 ∈ univ.erase (i, k), H (arg σ x_1 (((x + t • ee i k) x_1.1).ofLp x_1.2)) = …
   refine congrArg₂ _ (by simp [ee]) (prod_congr rfl ?_)
   --> ⊢ ∀ x_1 ∈ univ.erase (i, k), H (arg σ x_1 (((x + t • ee i k) x_1.1).ofLp x_1.2)) = g x_1 ((x x_1.1).ofLp x_1.2)
   rintro ⟨j,l⟩ h
   --> j : I;  l : Fin 3;  h : (j, l) ∈ univ.erase (i, k)
   --> ⊢ H (arg σ (j, l) (((x + t • ee i k) (j, l).1).ofLp (j, l).2)) = g (j, l) ((x (j, l).1).ofLp (j, l).2)
   have h:=ne_of_mem_erase h
   --> h : (j, l) ≠ (i, k)
   by_cases a:j=i
   --> a : j = i
   · have b:l≠k:=by simpa [a] using h
     simp [g,ee,a,b]
   --> a : ¬j = i
   simp [g,ee,a]
  simp only [e];rw [←mul_prod_erase univ _ (mem_univ (i,k))]
  --> ⊢ HasDerivAt (fun t => H (arg σ (i, k) ((x i).ofLp k + t)) * ∏ x_1 ∈ univ.erase (i, k), g x_1 ((x x_1.1).ofLp x_1.2)) (g (i, k) ((x (i, k).1).ofLp (i, k).2) * ∏ x_1 ∈ univ.erase (i, k), g x_1 ((x x_1.1).ofLp x_1.2)) 0
  apply HasDerivAt.mul_const
  --> ⊢ HasDerivAt (fun y => H (arg σ (i, k) ((x i).ofLp k + y))) (g (i, k) ((x (i, k).1).ofLp (i, k).2)) 0
  exact ((Hc.differentiable (by simp) _).hasDerivAt.comp 0 ((((hasDerivAt_id' (0:ℝ)).const_add (x i k)).sub_const (cc (σ i) k)).div_const (ww (σ i) k))).congr_deriv (by simp [g,arg,div_eq_mul_inv])
 simp only [d,integral_div];simp only [Ph,←prod_pow]
 --> ⊢ (∫ (a : X), ∏ x, g x ((a x.1).ofLp x.2) ^ 2) / 2 ≤ 1.55 / ww ↑(σ i) ↑k ^ 2 * ∫ (x : X), ∏ x_1, H (arg σ x_1 ((x x_1.1).ofLp x_1.2)) ^ 2
 rw [fub fun p t=>g p t^2,fub fun p t=>H (arg σ p t)^2,←mul_prod_erase univ _ (mem_univ (i,k)),←mul_prod_erase univ _ (mem_univ (i,k)),prod_congr rfl (g:=fun p=>∫t,H (arg σ p t)^2) (fun p h=>by simp only [g,if_neg (ne_of_mem_erase h)]),mul_div_right_comm,←mul_assoc]
 --> ⊢ (∫ (t : ℝ), g (i, k) t ^ 2) / 2 * ∏ p ∈ univ.erase (i, k), ∫ (t : ℝ), H (arg σ p t) ^ 2 ≤ (1.55 / ww ↑(σ i) ↑k ^ 2 * ∫ (t : ℝ), H (arg σ (i, k) t) ^ 2) * ∏ x ∈ univ.erase (i, k), ∫ (t : ℝ), H (arg σ x t) ^ 2
 refine mul_le_mul_of_nonneg_right ?_ (prod_nonneg fun _ _=>integral_nonneg fun _=>sq_nonneg _)
 --> ⊢ (∫ (t : ℝ), g (i, k) t ^ 2) / 2 ≤ 1.55 / ww ↑(σ i) ↑k ^ 2 * ∫ (t : ℝ), H (arg σ (i, k) t) ^ 2
 have s (f:ℝ → ℝ) (c w:ℝ):∫t,f ((t-c)/w)^2=|w| *∫t,f t^2:=(integral_sub_right_eq_self (fun t=>f (t/w)^2) c).trans (Measure.integral_comp_div (fun t=>f t^2) w)
 simp only [g,if_true,div_pow,integral_div,arg,s]
 --> ⊢ (|ww ↑(σ i) ↑k| * ∫ (t : ℝ), deriv H t ^ 2) / ww ↑(σ i) ↑k ^ 2 / 2 ≤ 1.55 / ww ↑(σ i) ↑k ^ 2 * (|ww ↑(σ i) ↑k| * ∫ (t : ℝ), H t ^ 2)
 linear_combination (|ww (σ i) k|/ww (σ i) k^2/2)*Hk
def Box (i:ℕ) (r:Space):Prop:=∀k:Fin 3,|r k-cc i k| ≤ ww i k
lemma bx (F:Facts) {σ x} (h:Ph σ x≠0) (i):Box (σ i) (x i):=fun k=>by
 --> ⊢ |(x i).ofLp k - cc ↑(σ i) ↑k| ≤ ww ↑(σ i) ↑k
 have a:=Hz (prod_ne_zero_iff.1 h (i,k) (mem_univ _))
 --> a : |arg σ (i, k) ((x (i, k).1).ofLp (i, k).2)| ≤ 1
 have w:=F.1 _ (σ i).2 _ k.2
 --> w : 0 < ww ↑(σ i) ↑k
 rwa [arg,abs_div,abs_of_pos w,div_le_one w] at a
lemma bf {i r} (h:Box i r) (k:Fin 3) (z):(r k-z)^2 ≤ far i k z:=by
 rw [←sq_abs];/-> ⊢ |r.ofLp k - z| ^ 2 ≤ far i (↑k) z -/ exact pow_le_pow_left₀ (abs_nonneg _) (by linarith [h k,abs_sub_le (r k) (cc i k) z]) 2
lemma br (F:Facts) {i:I} {r} (h:Box i r):r∈region:=by
 have a:_ ≤ far i 0 0:=bf h 0 0
 --> a : (r.ofLp 0 - 0) ^ 2 ≤ far (↑i) 0 0
 have b:_ ≤ far i 1 0:=bf h 1 0
 --> b : (r.ofLp 1 - 0) ^ 2 ≤ far (↑i) 1 0
 have c:_ ≤ far i 2 0:=bf h 2 0
 --> c : (r.ofLp 2 - 0) ^ 2 ≤ far (↑i) 2 0
 have d:=F.2.1 i i.2
 --> d : far (↑i) 0 0 / 6.76 + far (↑i) 1 0 / 4.41 + far (↑i) 2 0 / 33.64 < 1
 norm_num [region,div_pow] at a b c d ⊢;/-> a : r.ofLp 0 ^ 2 ≤ far (↑i) 0 0;  b : r.ofLp 1 ^ 2 ≤ far (↑i) 1 0;  c : r.ofLp 2 ^ 2 ≤ far (↑i) 2 0;  d : far (↑i) 0 0 / (169 / 25) + far (↑i) 1 0 / (441 / 100) + far (↑i) 2 0 / (841 / 25) < 1  ⊢ r.ofLp 0 ^ 2 / (169 / 25) + r.ofLp 1 ^ 2 / (441 / 100) + r.ofLp 2 ^ 2 / (841 / 25) < 1 -/ linarith
lemma bg (F:Facts) {i j:I} {r s} (a:Box i r) (b:Box j s) (h:i≠j):0 < √(gap i j) ∧ √(gap i j) ≤ ‖r-s‖:=by
 refine ⟨Real.sqrt_pos.2 ((F.2.2.1 i i.2 j j.2).resolve_left (Fin.val_ne_of_ne h)),Real.sqrt_le_iff.2 ⟨norm_nonneg _,?_⟩⟩
 --> ⊢ gap ↑i ↑j ≤ ‖r - s‖ ^ 2
 rw [ns,gap,sum_range];refine sum_le_sum fun k _=>?_
 --> k : Fin 3;  x✝ : k ∈ univ
 --> ⊢ max 0 (|cc ↑i ↑k - cc ↑j ↑k| - ww ↑i ↑k - ww ↑j ↑k) ^ 2 ≤ (r - s).ofLp k ^ 2
 rw [←sq_abs ((r-s) k)];refine pow_le_pow_left₀ (le_max_left _ _) (max_le (abs_nonneg _) ?_) 2
 --> ⊢ |cc ↑i ↑k - cc ↑j ↑k| - ww ↑i ↑k - ww ↑j ↑k ≤ |(r - s).ofLp k|
 change _ ≤ |r k-s k|
 --> ⊢ |cc ↑i ↑k - cc ↑j ↑k| - ww ↑i ↑k - ww ↑j ↑k ≤ |r.ofLp k - s.ofLp k|
 linarith [a k,b k,abs_sub_le (cc i k) (r k) (cc j k),abs_sub_le (r k) (s k) (cc j k),abs_sub_comm (r k) (cc i k)]
lemma dj (F:Facts) {σ τ x} (a:Ph σ x≠0) (b:Ph τ x≠0):σ=τ:=Equiv.ext fun i=>by
 --> ⊢ σ i = τ i
 by_contra h
 --> h : ¬σ i = τ i  ⊢ False
 have:=bg F (bx F a i) (bx F b i) h
 --> this : 0 < √(gap ↑(σ i) ↑(τ i)) ∧ √(gap ↑(σ i) ↑(τ i)) ≤ ‖x i - x i‖
 simpa using this.1.trans_le this.2
lemma Ps (F:Facts) (σ):HasCompactSupport (Ph σ):=.of_support_subset_isCompact (isCompact_closedBall 0 6) fun x h=>by
 --> ⊢ x ∈ Metric.closedBall 0 6
 rw [mem_closedBall_zero_iff,pi_norm_le_iff_of_nonneg (by norm_num)];intro i
 --> i : I  ⊢ ‖x i‖ ≤ 6
 have a:=br F (bx F h i)
 --> a : x i ∈ region
 norm_num [region,div_pow] at a
 --> a : (x i).ofLp 0 ^ 2 / (169 / 25) + (x i).ofLp 1 ^ 2 / (441 / 100) + (x i).ofLp 2 ^ 2 / (841 / 25) < 1
 have b:=ns (x i)
 --> b : ‖x i‖ ^ 2 = ∑ k, (x i).ofLp k ^ 2
 rw [Fin.sum_univ_three] at b
 --> b : ‖x i‖ ^ 2 = (x i).ofLp 0 ^ 2 + (x i).ofLp 1 ^ 2 + (x i).ofLp 2 ^ 2
 nlinarith [sq_nonneg (x i 0),sq_nonneg (x i 1)]
def KK:ℝ:=∑i:I,∑k:Fin 3,1.55/ww i k^2
lemma Pv (F:Facts) {σ x} (h:Ph σ x≠0) (p:∀i,0 < ‖x i-nA‖) (q:∀i,0 < ‖x i-nB‖):SS.potential x ≤ 605.80-KK:=by
 have f:=F.2.2.2.1
 --> f : ∑ i ∈ range 29, ∑ k ∈ range 3, 1.55 / ww i k ^ 2 + ∑ i ∈ range 29, ((∑ j ∈ range 29, if i = j then 0 else 1 / √(gap i j)) / 2 - (16 / att i 1.74 + 13 / att i (-2.141))) + 208 / 3.881 ≤ 605.80
 simp only [sum_range,sum_sub_distrib] at f
 --> f : ∑ i, ∑ i_1, 1.55 / ww ↑i ↑i_1 ^ 2 + (∑ i, (∑ i_1, if ↑i = ↑i_1 then 0 else 1 / √(gap ↑i ↑i_1)) / 2 - ∑ i, (16 / att (↑i) 1.74 + 13 / att (↑i) (-2.141))) + 208 / 3.881 ≤ 605.80
 have a (i) (z:ℝ):‖x i-!₂[0,0,z]‖ ≤ att (σ i) z:=by
  apply Real.le_sqrt_of_sq_le;rw [ns,Fin.sum_univ_three]
  --> ⊢ (x i - !₂[0, 0, z]).ofLp 0 ^ 2 + (x i - !₂[0, 0, z]).ofLp 1 ^ 2 + (x i - !₂[0, 0, z]).ofLp 2 ^ 2 ≤ far (↑(σ i)) 0 0 + far (↑(σ i)) 1 0 + far (↑(σ i)) 2 z
  have b:=bf (bx F h i)
  --> b : ∀ (k : Fin 3) (z : ℝ), ((x i).ofLp k - z) ^ 2 ≤ far (↑(σ i)) (↑k) z
  exact add_le_add (add_le_add (b 0 0) (b 1 0)) (b 2 z)
 have b:∑i:I,(16/att i 1.74+13/att i (-2.141)) ≤ ∑i,(16/‖x i-nA‖+13/‖x i-nB‖):=by
  rw [←Equiv.sum_comp σ]
  --> ⊢ ∑ i, (16 / att (↑(σ i)) 1.74 + 13 / att (↑(σ i)) (-2.141)) ≤ ∑ i, (16 / ‖x i - nA‖ + 13 / ‖x i - nB‖)
  exact sum_le_sum fun i _=>add_le_add (div_le_div_of_nonneg_left (by norm_num) (p i) (a i _)) (div_le_div_of_nonneg_left (by norm_num) (q i) (a i _))
 have c:rep x ≤ ∑i:I,(∑j:I,if i.1=j.1 then 0 else 1/√(gap i j))/2:=by
  rw [←Equiv.sum_comp σ];refine sum_le_sum fun i _=>div_le_div_of_nonneg_right ?_ (by norm_num)
  --> i : I;  x✝ : i ∈ univ  ⊢ ∑ j, 1 / ‖x i - x j‖ ≤ ∑ j, if ↑(σ i) = ↑j then 0 else 1 / √(gap ↑(σ i) ↑j)
  refine le_of_le_of_eq (sum_le_sum fun j _=>?_) (Equiv.sum_comp σ _)
  --> j : I;  x✝ : j ∈ univ  ⊢ 1 / ‖x i - x j‖ ≤ if ↑(σ i) = ↑(σ j) then 0 else 1 / √(gap ↑(σ i) ↑(σ j))
  by_cases e:i=j
  --> e : i = j
  · simp [e]
  --> e : ¬i = j
  have n:=σ.injective.ne e
  --> n : σ i ≠ σ j
  have g:=bg F (bx F h i) (bx F h j) n
  --> g : 0 < √(gap ↑(σ i) ↑(σ j)) ∧ √(gap ↑(σ i) ↑(σ j)) ≤ ‖x i - x j‖
  rw [if_neg (Fin.val_ne_of_ne n)];/-> ⊢ 1 / ‖x i - x j‖ ≤ 1 / √(gap ↑(σ i) ↑(σ j)) -/ exact one_div_le_one_div_of_le g.1 g.2
 rw [pot,KK];/-> ⊢ rep x - ∑ i, (16 / ‖x i - nA‖ + 13 / ‖x i - nB‖) + 208 / 3.881 ≤ 605.80 - ∑ i, ∑ k, 1.55 / ww ↑i ↑k ^ 2 -/ linarith
def sn (σ:Pm):ℝ:=((Equiv.Perm.sign σ:ℤ):ℝ)
lemma sqs {T} [Fintype T] (a:T → ℝ) (h:∀i j,a i≠0 → a j≠0 → i=j):(∑i,a i)^2=∑i,a i^2:=by
 simp only [sq,sum_mul_sum];refine sum_congr rfl fun i _=>Fintype.sum_eq_single i fun j n=>?_
 by_contra g;exact n (h j i (right_ne_zero_of_mul g) (left_ne_zero_of_mul g))
lemma upp (F:Facts) [Fintype Pm]:∃ψ,SS.IsState ψ ∧ SS.energy ψ ≤ 605.80:=by
 have Q (σ):=iq (Pc σ).continuous (Ps F σ)
 --> Q : ∀ (σ : Pm), Integrable (fun x => Ph σ x ^ 2) volume
 have N:0 < ∑σ,∫x,Ph σ x^2:=by
  refine sum_pos (fun σ _=>?_) ⟨1,mem_univ _⟩
  --> σ : Pm;  x✝ : σ ∈ univ  ⊢ 0 < ∫ (x : X), Ph σ x ^ 2
  refine integral_pos_of_integrable_nonneg_nonzero (x:=fun i=>WithLp.toLp 2 fun k=>cc (σ i) k) ((Pc σ).continuous.pow 2) (Q σ) (fun _=>sq_nonneg _) (pow_ne_zero _ (prod_ne_zero_iff.2 fun p _=>?_))
  --> p : J;  x✝ : p ∈ univ
  --> ⊢ H (arg σ p (((fun i => WithLp.toLp 2 fun k => cc ↑(σ i) ↑k) p.1).ofLp p.2)) ≠ 0
  simp [arg,H]
 obtain ⟨c,hc⟩:∃c:ℝ,c^2*∑σ,∫x,Ph σ x^2=1:=⟨√_,by rw [Real.sq_sqrt (inv_pos.2 N).le,inv_mul_cancel₀ N.ne']⟩
 let ψ (x):=∑σ,c*sn σ*Ph σ x
 have S (x) (a:Pm → ℝ) (h:∀σ,Ph σ x=0 → a σ=0):(∑σ,c*sn σ*a σ)^2=∑σ,c^2*a σ^2:=by
  rw [sqs _ fun i j p q=>dj F (mt (h i) (right_ne_zero_of_mul p)) (mt (h j) (right_ne_zero_of_mul q))]
  --> ⊢ ∑ i, (c * sn i * a i) ^ 2 = ∑ σ, c ^ 2 * a σ ^ 2
  refine sum_congr rfl fun σ _=>?_
  --> σ : Pm;  x✝ : σ ∈ univ  ⊢ (c * sn σ * a σ) ^ 2 = c ^ 2 * a σ ^ 2
  rcases Int.units_eq_one_or (Equiv.Perm.sign σ) with e|e <;> simp [sn,e,mul_pow]
 have s (x):ψ x^2=∑σ,c^2*Ph σ x^2:=S x _ fun _=>id
 have ex (x) (h:ψ x≠0):∃σ,Ph σ x≠0:=by
  obtain ⟨σ,_,g⟩:=exists_ne_zero_of_sum_ne_zero h;/-> σ : Pm;  left✝ : σ ∈ univ;  g : c * sn σ * Ph σ x ≠ 0 -/ exact ⟨σ,right_ne_zero_of_mul g⟩
 have C:ContDiff ℝ (⊤:ℕ∞) ψ:=ContDiff.sum fun σ _=>contDiff_const.mul (Pc σ)
 have Z:HasCompactSupport ψ:=.of_support_subset_isCompact (isCompact_iUnion (Ps F)) fun x h=>Set.mem_iUnion.2 ((ex x h).imp fun σ g=>subset_tsupport _ g)
 have n:∫x,ψ x^2=1:=by
  simp only [s,←mul_sum];/-> ⊢ ∫ (x : X), c ^ 2 * ∑ i, Ph i x ^ 2 = 1 -/ rwa [integral_const_mul,integral_finset_sum _ fun σ _=>Q σ]
 refine ⟨ψ,⟨C,Z,⟨fun i j h _ x=>?_,fun x h i=>(ex x h).elim fun σ g=>br F (bx F g i)⟩,n⟩,?_⟩
 --> i j : Fin 29;  h : i ≠ j;  x✝ : ↑i < 15 ↔ ↑j < 15;  x : Fin 29 → Space
 --> ⊢ ψ (x ∘ ⇑(Equiv.swap i j)) = -ψ x
 · simp only [ψ];rw [←Equiv.sum_comp (Equiv.mulRight (Equiv.swap i j)),←sum_neg_distrib]
   --> ⊢ ∑ i_1, c * sn ((Equiv.mulRight (Equiv.swap i j)) i_1) * Ph ((Equiv.mulRight (Equiv.swap i j)) i_1) (x ∘ ⇑(Equiv.swap i j)) = ∑ x_1, -(c * sn x_1 * Ph x_1 x)
   refine sum_congr rfl fun σ _=>?_
   --> σ : Equiv.Perm (Fin 29);  x✝ : σ ∈ univ
   --> ⊢ c * sn ((Equiv.mulRight (Equiv.swap i j)) σ) * Ph ((Equiv.mulRight (Equiv.swap i j)) σ) (x ∘ ⇑(Equiv.swap i j)) = -(c * sn σ * Ph σ x)
   have:Ph (σ*Equiv.swap i j) (x∘Equiv.swap i j)=Ph σ x:=by
    unfold Ph;/-> ⊢ ∏ p, H (arg (σ * Equiv.swap i j) p (((x ∘ ⇑(Equiv.swap i j)) p.1).ofLp p.2)) = ∏ p, H (arg σ p ((x p.1).ofLp p.2)) -/ exact Fintype.prod_equiv ((Equiv.swap i j).prodCongr (.refl _)) _ _ fun _=>rfl
   simp [this,sn,h]
 --> ⊢ SS.energy ψ ≤ 605.80
 unfold Particles.energy
 --> ⊢ ∫ (x : Fin 29 → Space), kinetic SS.mass ψ x + SS.potential x * ψ x ^ 2 ≤ 605.80
 by_cases E:Integrable fun x=>kinetic SS.mass ψ x+SS.potential x*ψ x^2
 swap
 --> E : ¬Integrable (fun x => kinetic SS.mass ψ x + SS.potential x * ψ x ^ 2) volume
 · rw [integral_undef E];/-> ⊢ 0 ≤ 605.80 -/ norm_num
 --> E : Integrable (fun x => kinetic SS.mass ψ x + SS.potential x * ψ x ^ 2) volume
 have k (i k):=(iq (cd (C.of_le (by simp)) (ee i k)) (Z.fderiv_apply ℝ _)).div_const 2
 --> k : ∀ (i : I) (k : Fin 3), Integrable (fun x => (fderiv ℝ ψ x) (ee i k) ^ 2 / 2) volume
 have k2 (i):=integrable_finset_sum univ fun l _=>k i l
 --> k2 : ∀ (i : I), Integrable (fun a => ∑ i_1, (fderiv ℝ ψ a) (ee i i_1) ^ 2 / 2) volume
 have K:Integrable fun x=>kinetic SS.mass ψ x:=by simp only [kin];exact integrable_finset_sum _ fun i _=>k2 i
 have V:=(integrable_add_iff_integrable_right' K).1 E
 --> V : Integrable (fun x => SS.potential x * ψ x ^ 2) volume
 have A (a):∀ᵐx:X,∀i,‖x i-a‖>0:=ae_all_iff.2 fun i=>(aen (LinearMap.proj i) (fun r=>⟨fun _=>r,rfl⟩) a).mono fun x h=>norm_sub_pos_iff.2 h
 have v:=integral_mono_ae V ((iq C.continuous Z).const_mul (605.80-KK)) (by
  --> ⊢ (fun x => SS.potential x * ψ x ^ 2) ≤ᵐ[volume] fun x => (605.80 - KK) * ψ x ^ 2
  filter_upwards [A nA,A nB] with x p q
  --> x : Fin 29 → Space;  p : ∀ (i : I), ‖x i - nA‖ > 0;  q : ∀ (i : I), ‖x i - nB‖ > 0
  --> ⊢ SS.potential x * ψ x ^ 2 ≤ (605.80 - KK) * ψ x ^ 2
  by_cases h:ψ x=0
  --> h : ψ x = 0
  · simp [h]
  --> h : ¬ψ x = 0
  exact (ex x h).elim fun σ g=>mul_le_mul_of_nonneg_right (Pv F g p q) (sq_nonneg _))
 --> v : ∫ (x : Fin 29 → Space), SS.potential x * ψ x ^ 2 ≤ ∫ (x : Fin 29 → Space), (605.80 - KK) * ψ x ^ 2
 rw [integral_const_mul,n] at v
 --> v : ∫ (x : Fin 29 → Space), SS.potential x * ψ x ^ 2 ≤ (605.80 - KK) * 1
 rw [integral_add K V]
 --> ⊢ (∫ (a : Fin 29 → Space), kinetic SS.mass ψ a) + ∫ (a : Fin 29 → Space), SS.potential a * ψ a ^ 2 ≤ 605.80
 suffices ∫x,kinetic SS.mass ψ x ≤ KK by linarith
 have d (x v):fderiv ℝ ψ x v^2=∑σ,c^2*fderiv ℝ (Ph σ) x v^2:=by
  have:HasFDerivAt ψ _ x:=HasFDerivAt.fun_sum fun σ _=>((P1 σ).differentiable one_ne_zero x).hasFDerivAt.const_mul (c*sn σ)
  --> this : HasFDerivAt ψ (∑ i, (c * sn i) • fderiv ℝ (Ph i) x) x
  rw [this.fderiv,←S x]
  --> ⊢ (∑ i, (c * sn i) • fderiv ℝ (Ph i) x) v ^ 2 = (∑ σ, c * sn σ * (fderiv ℝ (Ph σ) x) v) ^ 2
  · simp
  --> ⊢ ∀ (σ : Pm), Ph σ x = 0 → (fderiv ℝ (Ph σ) x) v = 0
  intro σ h
  --> σ : Pm;  h : Ph σ x = 0
  have:IsLocalMin (Ph σ) x:=.of_forall fun y=>h.le.trans (prod_nonneg fun _ _=>expNegInvGlue.nonneg _)
  simp [this.fderiv_eq_zero]
 have e (i):∫x,∑l,fderiv ℝ ψ x (ee i l)^2/2 ≤ c^2*∑σ:Pm,∑l:Fin 3,1.55/ww (σ i) l^2*∫x,Ph σ x^2:=by
  rw [integral_finset_sum _ fun l _=>k i l,sum_comm,mul_sum];refine sum_le_sum fun l _=>?_
  --> l : Fin 3;  x✝ : l ∈ univ
  --> ⊢ ∫ (a : X), (fderiv ℝ ψ a) (ee i l) ^ 2 / 2 ≤ c ^ 2 * ∑ x, 1.55 / ww ↑(x i) ↑l ^ 2 * ∫ (x_1 : X), Ph x x_1 ^ 2
  simp only [d,←mul_sum,mul_div_assoc,sum_div]
  --> ⊢ ∫ (a : X), c ^ 2 * ∑ i_1, (fderiv ℝ (Ph i_1) a) (ee i l) ^ 2 / 2 ≤ …
  rw [integral_const_mul,integral_finset_sum _ fun σ _=>(iq (cd (P1 σ) _) ((Ps F σ).fderiv_apply ℝ _)).div_const 2]
  --> ⊢ c ^ 2 * ∑ i_1, ∫ (a : X), … ≤ …
  exact mul_le_mul_of_nonneg_left (sum_le_sum fun σ _=>Pk σ i l) (sq_nonneg _)
 simp only [kin];rw [integral_finset_sum _ fun i _=>k2 i]
 --> ⊢ ∑ i, ∫ (a : X), ∑ i_1, (fderiv ℝ ψ a) (ee i i_1) ^ 2 / 2 ≤ KK
 refine (sum_le_sum fun i _=>e i).trans_eq ?_
 --> ⊢ ∑ i, c ^ 2 * ∑ σ, ∑ l, 1.55 / ww ↑(σ i) ↑l ^ 2 * ∫ (x : X), Ph σ x ^ 2 = KK
 have w (σ:Pm):∑i,∑l:Fin 3,1.55/ww (σ i) l^2=KK:=Equiv.sum_comp σ fun i:I=>∑l:Fin 3,1.55/ww i l^2
 rw [←mul_sum,sum_comm];simp only [←sum_mul,w,←mul_sum];/-> ⊢ c ^ 2 * (KK * ∑ i, ∫ (x : X), Ph i x ^ 2) = KK -/ linear_combination KK*hc
theorem main : Facts → Claim (-2443.48) ∧ ¬Claim (605.801) :=
 fun F=>by
 --> ⊢ Claim (-2443.48) ∧ ¬Claim 605.801
 obtain ⟨ψ,a,b⟩:=upp F
 --> ψ : (Fin 29 → Space) → ℝ;  a : SS.IsState ψ;  b : SS.energy ψ ≤ 605.80
 have l:∀e∈SS.energy '' {ψ|SS.IsState ψ},-2443.48 ≤ e:=by rintro _ ⟨f,h,rfl⟩;/-> f : (Fin 29 → Space) → ℝ;  h : f ∈ {ψ | SS.IsState ψ}  ⊢ -2443.48 ≤ SS.energy f -/ exact low f h
 have u:quantity ≤ SS.energy ψ:=csInf_le ⟨_,l⟩ ⟨ψ,a,rfl⟩
 exact ⟨le_csInf ⟨_,ψ,a,rfl⟩ l,by unfold Claim;/-> ⊢ ¬605.801 ≤ quantity -/ linarith⟩
```
